# BClF⁺: electron repulsion: bounds proved in Lean

## Problem

I want rigorous lower and upper bounds on the electrons' repulsion energy in the ground state of the ion BClF⁺ (SMILES F[B+]Cl) with one F–B bond stretched to about 2.5 times its length. That is the mean of 1/rᵢⱼ summed over the pairs of electrons, in hartree. The Hamiltonian is the nonrelativistic Coulomb one, with fixed point nuclei, whose positions the Lean file below gives in bohr. If the lowest level is degenerate, I want the least value over its real wave functions.

## Result

The exact value is between 0 and 490.880.

## The claim in Lean 4

```lean
import Mathlib

open MeasureTheory

abbrev Space := EuclideanSpace ℝ (Fin 3)

/-- `N` quantum particles: their masses, their potential energy, and a condition on their wave function. -/
structure Particles (N : ℕ) where
  mass : Fin N → ℝ
  potential : (Fin N → Space) → ℝ
  Allowed : ((Fin N → Space) → ℝ) → Prop

def Particles.IsState {N : ℕ} (S : Particles N) (ψ : (Fin N → Space) → ℝ) : Prop :=
  ContDiff ℝ (⊤ : ℕ∞) ψ ∧ HasCompactSupport ψ ∧ S.Allowed ψ ∧ ∫ x, ψ x ^ 2 = 1

noncomputable def kinetic {N : ℕ} (mass : Fin N → ℝ) (ψ : (Fin N → Space) → ℝ)
    (x : Fin N → Space) : ℝ :=
  ∑ i, ∑ k, fderiv ℝ ψ x (Pi.single i (EuclideanSpace.single k 1)) ^ 2 / (2 * mass i)

noncomputable def Particles.energy {N : ℕ} (S : Particles N) (ψ : (Fin N → Space) → ℝ) : ℝ :=
  ∫ x, (kinetic S.mass ψ x + S.potential x * ψ x ^ 2)

noncomputable def Particles.groundEnergy {N : ℕ} (S : Particles N) : ℝ :=
  sInf (S.energy '' {ψ | S.IsState ψ})

/-- The Pauli principle for electrons, of which the first `up` have spin up and the rest spin down. -/
def Pauli {N : ℕ} (up : ℕ) (ψ : (Fin N → Space) → ℝ) : Prop :=
  ∀ i j : Fin N, i ≠ j → (i.val < up ↔ j.val < up) → ∀ x, ψ (x ∘ Equiv.swap i j) = -ψ x

/-- The Coulomb energy of electrons at `x`, among nuclei given as (charge, position). -/
noncomputable def coulomb {N : ℕ} (nuclei : List (ℝ × Space)) (x : Fin N → Space) : ℝ :=
  ∑ i, ((∑ j ∈ Finset.Iio i, 1 / ‖x i - x j‖) - (nuclei.map fun n => n.1 / ‖x i - n.2‖).sum)

/-- The Coulomb repulsion of the nuclei, with each pair counted once. -/
noncomputable def nuclearRepulsion : List (ℝ × Space) → ℝ
  | [] => 0
  | n :: rest => (rest.map fun m => n.1 * m.1 / ‖n.2 - m.2‖).sum + nuclearRepulsion rest

/-- `N` electrons, `up` of them with spin up, among fixed nuclei. -/
noncomputable def molecule (N up : ℕ) (nuclei : List (ℝ × Space)) : Particles N where
  mass _ := 1
  potential x := coulomb nuclei x + nuclearRepulsion nuclei
  Allowed := Pauli up

/-- The same particles, with a further condition on their wave function. -/
def Particles.restrict {N : ℕ} (S : Particles N) (P : ((Fin N → Space) → ℝ) → Prop) : Particles N :=
  { S with Allowed := fun ψ => S.Allowed ψ ∧ P ψ }

/-- The same particles, with `V` added to their potential energy. -/
def Particles.perturb {N : ℕ} (S : Particles N) (V : (Fin N → Space) → ℝ) : Particles N :=
  { S with potential := fun x => S.potential x + V x }

/-- The energy levels, by the min-max principle. They are counted from 0, with multiplicity. -/
noncomputable def Particles.level {N : ℕ} (S : Particles N) (k : ℕ) : ℝ :=
  sInf {E | ∃ ψ : Fin (k + 1) → (Fin N → Space) → ℝ, ∀ c : Fin (k + 1) → ℝ, ∑ a, c a ^ 2 = 1 →
    S.IsState (∑ a, c a • ψ a) ∧ S.energy (∑ a, c a • ψ a) ≤ E}

noncomputable def mean {N : ℕ} (f ψ : (Fin N → Space) → ℝ) : ℝ :=
  ∫ x, f x * ψ x ^ 2

/-- The value of `A` in the ground state, or its least value if there are several: the lower limit of
`A ψ` as the energy of `ψ` tends to the lowest. -/
noncomputable def Particles.groundValue {N : ℕ} (S : Particles N) (A : ((Fin N → Space) → ℝ) → ℝ) : ℝ :=
  sSup {a | ∃ ε > 0, ∀ ψ, S.IsState ψ → S.energy ψ ≤ S.groundEnergy + ε → a ≤ A ψ}

/-- The sum of `g` of the distance over the pairs of electrons, with each pair counted once. -/
noncomputable def pairSum {N : ℕ} (g : ℝ → ℝ) (x : Fin N → Space) : ℝ :=
  ∑ i, ∑ j ∈ Finset.Iio i, g ‖x i - x j‖

noncomputable def nuclei : List (ℝ × Space) :=
  [(9, !₂[0, 0, -5.768]), (5, !₂[0, 0, 0.104]), (17, !₂[0, 0, 3.023])]

noncomputable def quantity : ℝ :=
  (molecule 30 15 nuclei).groundValue (mean (pairSum fun r => 1 / r))

def Claim (bound : ℝ) : Prop :=
  bound ≤ quantity
```

## Numerical facts

These assertions were checked in ball arithmetic. The proof assumes them, as the proposition `Facts` about exact real numbers, with their definitions in the namespace `Numerics`. A body of `...` stands for an array in the certificate.

```python
# Left out here: 89 repetitive lines, which define qm_gauss_derivative, qm_gauss_coefficient, qm_boys_down, qm_hermite_coulomb, qm_expansion, qm_product, qm_overlap, qm_slopes, qm_triple, ex, ce, co and more.

def att(p: Nat, q: Nat, z: Real) -> Real:
    return 2*pi/(ex(p)+ex(q))*kk(p,q)*boys(0,(ex(p)+ex(q))*(pc(p,q,0)**2+pc(p,q,1)**2+(pc(p,q,2)-z)**2))
def hh(p: Nat, q: Nat) -> Real:
    return (sl(p,q,0)*ov(p,q,1)*ov(p,q,2)+ov(p,q,0)*sl(p,q,1)*ov(p,q,2)+ov(p,q,0)*ov(p,q,1)*sl(p,q,2))/2-9*att(p,q,-5.768)-5*att(p,q,0.104)-17*att(p,q,3.023)
def gg(p: Nat, q: Nat, r: Nat, s: Nat) -> Real:
    a = ex(p)+ex(q)
    b = ex(r)+ex(s)
    return 2*pi**2*sqrt(pi/(a+b))/(a*b)*kk(p,q)*kk(r,s)*boys(0,a*b/(a+b)*sum((pc(p,q,k)-pc(r,s,k))**2 for k in range(3)))
assert sum((DD(p,q)+DD(p,q))*hh(p,q) for p in range(62) for q in range(62))+sum(((DD(p,q)+DD(p,q))*(DD(r,s)+DD(r,s))-DD(p,s)*DD(q,r)-DD(p,s)*DD(q,r))*gg(p,q,r,s) for p in range(62) for q in range(62) for r in range(62) for s in range(62))/2 < -634.757

def cell(z: Real, w: Real, d: Real, c: Real, p: Real, l: Real, a: Real, b: Real, t: Real) -> Real:
    return (1-sin(pi/2*t)**2)*(17/(d-(p+l*b))-c)+sin(pi/2*t)**2*(z/(p+l*a)-5.028)+w/(5.872-(p+l*b))
def cel(z: Real, w: Real, d: Real, c: Real, p: Real, l: Real, i: Nat) -> Real:
    a = real(i)/100000
    b = min(1,(real(i)+1)/100000)
    return max(cell(z,w,d,c,p,l,a,b,a),cell(z,w,d,c,p,l,a,b,b))
assert all(cel(5,9,2.919,16.933,0.010,2.183,i)<0 for i in range(100001))
assert all(cel(9,5,8.791,4.751,0.067,3.612,i)<0 for i in range(100001))
```

The certificate's arrays, by value or by size: ex: 62; ce: 62 × 3; co: 15 × 62.

## Proof

Comments that start with `-->` or `/->` are Lean's own output: what is new in the first goal and its hypotheses before the next tactic, apart from very long entries. In them, … is a subterm that hasn't changed since that goal or hypothesis was last shown.

```lean
-- Left out here: 1341 repetitive declarations (Config, unit, unitOf, …, vv).
section
section
open QM Numerics Finset
noncomputable def zz (z:ℝ) : Space := !₂[0,0,z]
lemma vve : vv = fun y => -(9/‖y-zz (-5.768)‖+(5/‖y-zz 0.104‖+17/‖y-zz 3.023‖)) := by
  funext y; /-> y : Space  ⊢ vv y = -(9 / ‖y - zz (-5.768)‖ + (5 / ‖y - zz 0.104‖ + 17 / ‖y - zz 3.023‖)) -/ simp [vv,nuclei,zz]
@[fun_prop] lemma vvw : Weight vv := by rw [vve]; fun_prop
lemma upp (h:Up.Facts) : (molecule 30 15 nuclei).groundEnergy < nuclearRepulsion nuclei + (-634.757) := by
  obtain ⟨a,w,e,_⟩ := h
  --> a : ∀ i < 62, 0 < ex i;  w : ∀ i < 15, 0 < WW i i
  --> e : ∑ p ∈ range 62, ∑ q ∈ range 62, (DD p q + DD p q) * hh p q + (∑ p ∈ range 62, ∑ q ∈ range 62, ∑ r ∈ range 62, ∑ s ∈ range 62, ((DD p q + DD p q) * (DD r s + DD r s) - DD p s * DD q r - DD p s * DD q r) * gg p q r s) / 2 < -634.757
  --> right✝ : True
  have a : ∀p<62, 0<ex p := fun p hp => a p (by simpa using hp)
  have t : ∀p<62, Trial (bas p) := fun p hp => by have := a p hp; unfold bas; /-> p : ℕ;  hp : p < 62;  this : 0 < ex p  ⊢ Trial (gto (ex p) !₂[ce p 0, ce p 1, ce p 2] fun x => 0) -/ fun_prop (disch:=assumption)
  have ab := fun p hp q hq => add_pos (a p hp) (a q hq)
  --> ab : ∀ p < 62, ∀ q < 62, 0 < ex p + ex q
  have o : Orbitals 15 (combine 62 bas UU) := by
    apply orbitals_of_gramSchmidt t SS co WW
    --> ⊢ ∀ p < 62, ∀ q < 62, ∫ (y : Space), bas p y * bas q y = SS p q
    · intro p hp q hq
      --> p : ℕ;  hp : p < 62;  q : ℕ;  hq : q < 62
      rw [bas,bas,gto_overlap (ab p hp q hq),Fin.prod_univ_three]; /-> ⊢ qm_overlap (ex p) (!₂[ce p 0, ce p 1, ce p 2].ofLp 0) 0 (ex q) (!₂[ce q 0, ce q 1, ce q 2].ofLp 0) 0 * qm_overlap (ex p) (!₂[ce p 0, ce p 1, ce p 2].ofLp 1) 0 (ex q) (!₂[ce q 0, ce q 1, ce q 2].ofLp 1) 0 * qm_overlap (ex p) (!₂[ce p 0, ce p 1, ce p 2].ofLp 2) 0 (ex q) (!₂[ce q 0, ce q 1, ce q 2].ofLp 2) 0 = SS p q -/ rfl
    --> ⊢ ∀ j < 15, ∀ i ≤ j, WW i j = ∑ p ∈ range 62, co j p * ∑ q ∈ range 62, SS p q * co i q - ∑ k ∈ range i, WW k j * WW k i / WW k k
    · intro j _ i _; /-> j : ℕ;  a✝¹ : j < 15;  i : ℕ;  a✝ : i ≤ j -/ rw [WW]
      try simp [← Finset.sum_attach (range i)]
    --> ⊢ ∀ (i p : ℕ), UU i p = (co i p - ∑ k ∈ range i, WW k i / √(WW k k) * UU k p) / √(WW i i)
    · intro i p; /-> i p : ℕ -/ rw [UU]
    --> ⊢ ∀ i < 15, 0 < WW i i
    · exact fun i hi => w i (by simpa using hi)
  have A : ∀p<62,∀q<62,∀z, ∫x,1/‖x-zz z‖*(bas p x*bas q x) = att p q z := by
    intro p hp q hq z
    --> p : ℕ;  hp : p < 62;  q : ℕ;  hq : q < 62;  z : ℝ
    rw [bas,bas,gto_coulomb (ab p hp q hq)]
    --> ⊢ (2 * Real.pi / (ex p + ex q) * hermiteSum (ex p) !₂[ce p 0, ce p 1, ce p 2] (fun x => 0) (ex q) !₂[ce q 0, ce q 1, ce q 2] (fun x => 0) fun t => hermiteCoulomb 0 (ex p + ex q) t (productCentre (ex p) !₂[ce p 0, ce p 1, ce p 2] (ex q) !₂[ce q 0, ce q 1, ce q 2] - zz z)) = att p q z
    simp [hermiteSum,hermiteCoulomb_zero,att,kk,pc,productCentre,zz,prod_range_succ,mul_assoc]
  have H : ∀p<62,∀q<62, form₁ vv (bas p) (bas q) = hh p q := by
    intro p hp q hq
    --> p : ℕ;  hp : p < 62;  q : ℕ;  hq : q < 62
    have t1 := t p hp
    --> t1 : Trial (bas p)
    have t2 := t q hq
    --> t2 : Trial (bas q)
    have r (x:Space) (u:ℝ) : vv x*u = (-9)*(1/‖x-zz (-5.768)‖*u)-5*(1/‖x-zz 0.104‖*u)-17*(1/‖x-zz 3.023‖*u) := by rw [vve]; /-> ⊢ (fun y => -(9 / ‖y - zz (-5.768)‖ + (5 / ‖y - zz 0.104‖ + 17 / ‖y - zz 3.023‖))) x * u = … -/ ring
    rw [form₁_eq vvw t1 t2]
    --> ⊢ ∑ k, (∫ (x : Space), pd (unit k) (bas p) x * pd (unit k) (bas q) x) / 2 + ∫ (x : Space), vv x * (bas p x * bas q x) = hh p q
    simp (disch:=fun_prop) only [r,integral_sub,integral_const_mul,A p hp q hq]
    --> ⊢ … + (-9 * att p q (-5.768) - 5 * att p q 0.104 - 17 * att p q 3.023) = hh p q
    simp only [bas,gto_slopes (ab p hp q hq),Fin.sum_univ_three,Fin.prod_univ_three]
    simp [hh,sl,ov]; ring
  have G : ∀p<62,∀q<62,∀r<62,∀s<62, ∫x,∫y,(bas p*bas q) x*(bas r*bas s) y/‖x-y‖ = gg p q r s := by
    intro p hp q hq r hr s hs
    --> p : ℕ;  hp : p < 62;  q : ℕ;  hq : q < 62;  r : ℕ;  hr : r < 62;  s : ℕ;  hs : s < 62
    simp only [Pi.mul_apply,bas]
    --> ⊢ ∫ (x : Space) (y : Space), gto (ex p) !₂[ce p 0, ce p 1, ce p 2] (fun x => 0) x * gto (ex q) !₂[ce q 0, ce q 1, ce q 2] (fun x => 0) x * (gto (ex r) !₂[ce r 0, ce r 1, ce r 2] (fun x => 0) y * gto (ex s) !₂[ce s 0, ce s 1, ce s 2] (fun x => 0) y) / ‖x - y‖ = gg p q r s
    rw [gto_repulsion (ab p hp q hq) (ab r hr s hs)]
    simp [hermiteSum,hermiteCoulomb_zero,gg,kk,pc,productCentre,prod_range_succ,sum_range_succ,mul_assoc]
  obtain ⟨x,y,z⟩ := occupy_spec (N:=30) o o rfl
  --> x : Trial (occupy 30 15 (combine 62 bas UU) (combine 62 bas UU))
  --> y : Pauli 15 (occupy 30 15 (combine 62 bas UU) (combine 62 bas UU))
  --> z : ∫ (x : Config 30), occupy 30 15 (combine 62 bas UU) (combine 62 bas UU) x ^ 2 = 1
  apply (regular_molecule _ _ _).groundEnergy_lt ((smoothable_pauli 15).admits x y)
  --> ⊢ (molecule 30 15 nuclei).energy (occupy 30 15 (combine 62 bas UU) (combine 62 bas UU)) < (nuclearRepulsion nuclei + -634.757) * ∫ (x : Config 30), occupy 30 15 (combine 62 bas UU) (combine 62 bas UU) x ^ 2
  rw [z,mul_one,← form_self,(elements_molecule 30 15 nuclei).density (P:=DD) (Q:=DD) t o o rfl (fun _ _=>rfl) (fun _ _=>rfl),add_assoc,add_lt_add_iff_left]
  --> ⊢ ∑ p ∈ range 62, ∑ q ∈ range 62, (DD p q + DD p q) * form₁ (fun y => -(List.map (fun n => n.1 / ‖y - n.2‖) nuclei).sum) (bas p) (bas q) + (∑ p ∈ range 62, ∑ q ∈ range 62, ∑ r ∈ range 62, ∑ s ∈ range 62, ((DD p q + DD p q) * (DD r s + DD r s) - DD p s * DD q r - DD p s * DD q r) * ∫ (y : Space) (z : Space), (bas p * bas q) y * (bas r * bas s) z / ‖y - z‖) / 2 < -634.757
  refine lt_of_eq_of_lt (congrArg₂ (fun a b:ℝ=>a+b/2) ?_ ?_) e
  --> ⊢ … = ∑ p ∈ range 62, ∑ q ∈ range 62, (DD p q + DD p q) * hh p q
  · exact sum_congr rfl fun p hp=>sum_congr rfl fun q hq=>congrArg _ (H p (mem_range.1 hp) q (mem_range.1 hq))
  --> ⊢ ∑ p ∈ range 62, … = ∑ p ∈ range 62, ∑ q ∈ range 62, ∑ r ∈ range 62, ∑ s ∈ range 62, ((DD p q + DD p q) * (DD r s + DD r s) - DD p s * DD q r - DD p s * DD q r) * gg p q r s
  · exact sum_congr rfl fun p hp=>sum_congr rfl fun q hq=>sum_congr rfl fun r hr=>sum_congr rfl fun s hs=>congrArg _ (G p (mem_range.1 hp) q (mem_range.1 hq) r (mem_range.1 hr) s (mem_range.1 hs))
end
end

-- Module Pt
def Pt.Facts : Prop :=
  (∀ «i» : ℕ, «i» < (100001 : ℕ) → ((Numerics.«cel» (5 : ℝ) (9 : ℝ) (2.919 : ℝ) (16.933 : ℝ) (0.010 : ℝ) (2.183 : ℝ) «i») < (0 : ℝ))) ∧
  (∀ «i» : ℕ, «i» < (100001 : ℕ) → ((Numerics.«cel» (9 : ℝ) (5 : ℝ) (8.791 : ℝ) (4.751 : ℝ) (0.067 : ℝ) (3.612 : ℝ) «i») < (0 : ℝ))) ∧
  True
section
section
open QM Numerics Real
noncomputable def ang (p l r:ℝ) := π/2*min 1 (max 0 ((r-p)/l))
lemma ang1 {p l r:ℝ} (hl:0<l) (h:p+l≤r) : ang p l r=π/2 := by
  rw [ang,min_eq_left (le_max_of_le_right ((one_le_div hl).2 (by linarith))),mul_one]
lemma ballb {z w d c p l r s u:ℝ} (h:∀i<100001,cel z w d c p l i<0)
    (k:0<z∧0<w∧0<p∧0<l∧p+l<d∧p+l<5.872∧17/(d-p)-c+w/(5.872-p)≤0) (hr:r≤p+l) (hs:5.872≤r+s) (hu:d≤r+u) :
    (1-sin (ang p l r)^2)*(17/u-c)+sin (ang p l r)^2*(z/r-5.028)+w/s≤0 := by
  obtain ⟨hz,hw,hp,hl,k1,k2,k3⟩ := k
  --> hz : 0 < z;  hw : 0 < w;  hp : 0 < p;  hl : 0 < l;  k1 : p + l < d;  k2 : p + l < 5.872
  --> k3 : 17 / (d - p) - c + w / (5.872 - p) ≤ 0
  have D {x y z:ℝ} (a:0<x) (b:0<y) (c:y≤z) : x/z≤x/y := by gcongr
  rcases le_total r p with g|g
  --> g : r ≤ p
  · rw [ang,max_eq_left (div_nonpos_of_nonpos_of_nonneg (by linarith) hl.le)]
    --> ⊢ (1 - sin (π / 2 * min 1 0) ^ 2) * (17 / u - c) + sin (π / 2 * min 1 0) ^ 2 * (z / r - 5.028) + w / s ≤ 0
    have : 17/u≤17/(d-p) := by apply D <;> linarith
    have : w/s≤w/(5.872-p) := by apply D <;> linarith
    simp; /-> ⊢ 17 / u - c + w / s ≤ 0 -/ linarith
  --> g : p ≤ r
  have t0 : 0≤(r-p)/l := div_nonneg (by linarith) hl.le
  have t1 : (r-p)/l≤1 := (div_le_one hl).2 (by linarith)
  have e : r=p+l*((r-p)/l) := by field_simp; /-> ⊢ r = p + (r - p) -/ ring
  rw [ang,max_eq_right t0,min_eq_right t1]
  --> ⊢ (1 - sin (π / 2 * ((r - p) / l)) ^ 2) * (17 / u - c) + sin (π / 2 * ((r - p) / l)) ^ 2 * (z / r - 5.028) + w / s ≤ 0
  generalize (r-p)/l=t at *
  --> t : ℝ;  t0 : 0 ≤ t;  t1 : t ≤ 1;  e : r = p + l * t
  --> ⊢ (1 - sin (π / 2 * t) ^ 2) * (17 / u - c) + sin (π / 2 * t) ^ 2 * (z / r - 5.028) + w / s ≤ 0
  have f1 := Nat.floor_le (show 0≤t*100000 by positivity)
  --> f1 : ↑⌊t * 100000⌋₊ ≤ t * 100000
  have f2 := Nat.lt_floor_add_one (t*100000)
  --> f2 : t * 100000 < ↑⌊t * 100000⌋₊ + 1
  generalize ⌊t*100000⌋₊=i at *
  --> i : ℕ;  f1 : ↑i ≤ t * 100000;  f2 : t * 100000 < ↑i + 1
  obtain ⟨a,b,a0,a1,b0,b1,H⟩ : ∃a b:ℝ,0≤a∧a≤t∧t≤b∧b≤1∧max (cell z w d c p l a b a) (cell z w d c p l a b b)<0 :=
    ⟨i/100000,min 1 ((i+1)/100000),by positivity,by linarith,le_min t1 (by linarith),min_le_left _ _,by simpa [cel] using h i (by exact_mod_cast (by linarith : (i:ℝ)<100001))⟩
  have m {a b:ℝ} (x:0≤a) (y:a≤b) (z:b≤1) : sin (π/2*a)^2≤ sin (π/2*b)^2 := by
    clear * - x y z
    have := pi_pos
    --> this : 0 < π
    apply pow_le_pow_left₀
    --> ⊢ 0 ≤ sin (π / 2 * a)
    · apply sin_nonneg_of_nonneg_of_le_pi <;> nlinarith
    --> ⊢ sin (π / 2 * a) ≤ sin (π / 2 * b)
    · apply sin_le_sin_of_le_of_le_pi_div_two <;> nlinarith
  have m1 := m a0 a1 t1
  --> m1 : sin (π / 2 * a) ^ 2 ≤ sin (π / 2 * t) ^ 2
  have m2 := m t0 b0 b1
  --> m2 : sin (π / 2 * t) ^ 2 ≤ sin (π / 2 * b) ^ 2
  have C : cell z w d c p l a b t≤0 := by
    obtain ⟨x,y⟩ := max_lt_iff.1 H
    --> x : cell z w d c p l a b a < 0;  y : cell z w d c p l a b b < 0
    unfold cell at *
    --> H : max ((1 - sin (π / 2 * a) ^ 2) * (17 / (d - (p + l * b)) - c) + sin (π / 2 * a) ^ 2 * (z / (p + l * a) - 5.028) + w / (5.872 - (p + l * b))) ((1 - sin (π / 2 * b) ^ 2) * (17 / (d - (p + l * b)) - c) + sin (π / 2 * b) ^ 2 * (z / (p + l * a) - 5.028) + w / (5.872 - (p + l * b))) < 0
    --> x : (1 - sin (π / 2 * a) ^ 2) * (17 / (d - (p + l * b)) - c) + sin (π / 2 * a) ^ 2 * (z / (p + l * a) - 5.028) + w / (5.872 - (p + l * b)) < 0
    --> y : (1 - sin (π / 2 * b) ^ 2) * (17 / (d - (p + l * b)) - c) + sin (π / 2 * b) ^ 2 * (z / (p + l * a) - 5.028) + w / (5.872 - (p + l * b)) < 0
    --> ⊢ (1 - sin (π / 2 * t) ^ 2) * (17 / (d - (p + l * b)) - c) + sin (π / 2 * t) ^ 2 * (z / (p + l * a) - 5.028) + w / (5.872 - (p + l * b)) ≤ 0
    rcases le_total (17/(d-(p+l*b))-c) (z/(p+l*a)-5.028) with j|j
    --> j : 17 / (d - (p + l * b)) - c ≤ z / (p + l * a) - 5.028
    · nlinarith only [y,j,m2]
    --> j : z / (p + l * a) - 5.028 ≤ 17 / (d - (p + l * b)) - c
    · nlinarith only [x,j,m1]
  have := mul_le_mul_of_nonneg_left a1 hl.le
  --> this : l * a ≤ l * t
  have := mul_le_mul_of_nonneg_left b0 hl.le
  --> this : l * t ≤ l * b
  have := mul_le_mul_of_nonneg_left b1 hl.le
  --> this : l * b ≤ l * 1
  have := sin_sq_le_one (π/2*t)
  --> this : sin (π / 2 * t) ^ 2 ≤ 1
  refine le_trans ?_ C
  --> ⊢ … ≤ cell z w d c p l a b t
  unfold cell
  --> ⊢ … ≤ (1 - sin (π / 2 * t) ^ 2) * (17 / (d - (p + l * b)) - c) + sin (π / 2 * t) ^ 2 * (z / (p + l * a) - 5.028) + w / (5.872 - (p + l * b))
  gcongr <;> linarith
lemma angg (p l:ℝ) (hl:0<l) (c x:Space) : gradSq (fun y=>ang p l ‖y-c‖) x≤(1.571/l)^2 := by
  have L : LipschitzWith ⟨1.571/l,by positivity⟩ (fun y:Space=>ang p l ‖y-c‖) := by
    refine .of_dist_le_mul fun a b=>?_
    --> a b : Space  ⊢ dist (ang p l ‖a - c‖) (ang p l ‖b - c‖) ≤ ↑⟨1.571 / l, ⋯⟩ * dist a b
    have h := ((LipschitzWith.id.const_max (0:ℝ)).const_min 1).dist_le_mul ((‖a-c‖-p)/l) ((‖b-c‖-p)/l)
    --> h : dist (min 1 (max 0 (id ((‖a - c‖ - p) / l)))) (min 1 (max 0 (id ((‖b - c‖ - p) / l)))) ≤ ↑1 * dist ((‖a - c‖ - p) / l) ((‖b - c‖ - p) / l)
    have g := abs_norm_sub_norm_le (a-c) (b-c)
    --> g : |‖a - c‖ - ‖b - c‖| ≤ ‖a - c - (b - c)‖
    simp only [Real.dist_eq,id,NNReal.coe_one,one_mul,← sub_div,sub_sub_sub_cancel_right,abs_div,abs_of_pos hl] at h g
    --> h : |min 1 (max 0 ((‖a - c‖ - p) / l)) - min 1 (max 0 ((‖b - c‖ - p) / l))| ≤ |‖a - c‖ - ‖b - c‖| / l
    --> g : |‖a - c‖ - ‖b - c‖| ≤ ‖a - b‖
    rw [Real.dist_eq,ang,ang,← mul_sub,abs_mul,abs_of_pos pi_div_two_pos,dist_eq_norm]
    --> ⊢ π / 2 * |min 1 (max 0 ((‖a - c‖ - p) / l)) - min 1 (max 0 ((‖b - c‖ - p) / l))| ≤ ↑⟨1.571 / l, ⋯⟩ * ‖a - b‖
    calc _ ≤ 1.571*(‖a-b‖/l) := mul_le_mul (by linarith [pi_lt_d4]) (h.trans (by gcongr)) (abs_nonneg _) (by norm_num)
      _ = 1.571/l*‖a-b‖ := by ring
  have h := pow_le_pow_left₀ (norm_nonneg _) (norm_fderiv_le_of_lipschitz ℝ L (x₀:=x)) 2
  --> h : ‖fderiv ℝ (fun y => ang p l ‖y - c‖) x‖ ^ 2 ≤ ↑⟨1.571 / l, ⋯⟩ ^ 2
  refine le_trans (le_of_eq ?_) h
  --> ⊢ gradSq (fun y => ang p l ‖y - c‖) x = ‖fderiv ℝ (fun y => ang p l ‖y - c‖) x‖ ^ 2
  rw [(EuclideanSpace.basisFun (Fin 3) ℝ).norm_dual]
  --> ⊢ gradSq (fun y => ang p l ‖y - c‖) x = ∑ i, (fderiv ℝ (fun y => ang p l ‖y - c‖) x) ((EuclideanSpace.basisFun (Fin 3) ℝ) i) ^ 2
  simp [gradSq,pd,QM.unit]
lemma hst {Z:ℝ} (hZ:0<Z) (c:Space) {n q} (h:q∈hydrogenShells n) : Trial fun x=>hydrogenState Z q (x-c) := by
  have := trial_hydrogenState hZ h
  fun_prop
lemma hso {Z:ℝ} (hZ:0<Z) (c:Space) {n p q} (g:p∈hydrogenShells n) (h:q∈hydrogenShells n) : ∫x,hydrogenState Z p (x-c)*hydrogenState Z q (x-c)=if p=q then 1 else 0 :=
  (integral_sub_right_eq_self (fun x=>hydrogenState Z p x*hydrogenState Z q x) c).trans (hydrogenState_orthonormal hZ g h)
lemma hyd {Z m:ℝ} (hZ:0<Z) (c:Space) {n} (hm:m≤bohrLevel Z n) {f:Space→ℝ} (hf:Trial f) :
    m*(∫x,f x^2)≤form₁ (fun x=> -Z/‖x-c‖) f f+∑q∈hydrogenShells n,(m-bohrLevel Z (q.2.2+q.1))*(∫x,hydrogenState Z q (x-c)*f x)^2 := by
  have a := hf.le_form₁ (h:=fun u hu=>hydrogen_shells hZ c n hu) (by fun_prop) (fun q hq=>by have := trial_hydrogenState hZ hq; have := hst hZ c hq; /-> q : ℕ × ℤ × ℕ;  hq : q ∈ hydrogenShells n;  this✝ : Trial (hydrogenState Z q);  this : Trial fun x => hydrogenState Z q (x - c)  ⊢ Weight fun x => hydrogenState Z q (x - c) -/ fun_prop)
  --> a : (bohrLevel Z n * ∫ (x : Space), f x ^ 2) - ∑ a ∈ hydrogenShells n, (bohrLevel Z n - bohrLevel Z (a.2.2 + a.1)) * (∫ (x : Space), hydrogenState Z a (x - c) * f x) ^ 2 ≤ form₁ (fun x => -Z / ‖x - c‖) f f
  have b := bessel_of_gram_le (μ:=volume) (f:=f) (u:=fun q x=>hydrogenState Z q (x-c)) (hydrogenShells n) (fun q hq=>(hst hZ c hq).memLp) (fun d=>Finset.sum_le_sum fun p hp=>by
    --> d : ℕ × ℤ × ℕ → ℝ;  p : ℕ × ℤ × ℕ;  hp : p ∈ hydrogenShells n
    --> ⊢ ∑ j ∈ hydrogenShells n, (d p * ∫ (x : Space), hydrogenState Z p (x - c) * hydrogenState Z j (x - c)) * d j ≤ d p ^ 2
    rw [Finset.sum_congr rfl fun q hq=>by rw [hso hZ c hp hq]]
    --> ⊢ ∑ q ∈ hydrogenShells n, (d p * if p = q then 1 else 0) * d q ≤ d p ^ 2
    simp [hp,sq]) hf.memLp
  --> b : ∑ i ∈ hydrogenShells n, (∫ (x : Space), hydrogenState Z i (x - c) * f x) ^ 2 ≤ ∫ (x : Space), f x ^ 2
  have := mul_le_mul_of_nonneg_left b (sub_nonneg.2 hm)
  --> this : (bohrLevel Z n - m) * ∑ i ∈ hydrogenShells n, (∫ (x : Space), hydrogenState Z i (x - c) * f x) ^ 2 ≤ (bohrLevel Z n - m) * ∫ (x : Space), f x ^ 2
  simp only [sub_mul,Finset.sum_sub_distrib,← Finset.mul_sum] at *
  --> a : … - (bohrLevel Z n * ∑ i ∈ hydrogenShells n, (∫ (x : Space), hydrogenState Z i (x - c) * f x) ^ 2 - ∑ x ∈ hydrogenShells n, bohrLevel Z (x.2.2 + x.1) * (∫ (x_1 : Space), hydrogenState Z x (x_1 - c) * f x_1) ^ 2) ≤ form₁ (fun x => -Z / ‖x - c‖) f f
  --> this : bohrLevel Z n * … - m * ∑ i ∈ hydrogenShells n, (∫ (x : Space), hydrogenState Z i (x - c) * f x) ^ 2 ≤ (bohrLevel Z n * ∫ (x : Space), f x ^ 2) - m * ∫ (x : Space), f x ^ 2
  --> ⊢ m * ∫ (x : Space), f x ^ 2 ≤ form₁ (fun x => -Z / ‖x - c‖) f f + (m * ∑ i ∈ hydrogenShells n, (∫ (x : Space), hydrogenState Z i (x - c) * f x) ^ 2 - ∑ x ∈ hydrogenShells n, bohrLevel Z (x.2.2 + x.1) * (∫ (x_1 : Space), hydrogenState Z x (x_1 - c) * f x_1) ^ 2)
  linarith
end
end

-- Module Main
theorem Facts.Up (h : _root_.Facts) : Up.Facts :=
  ⟨h.1, h.2.1, h.2.2.1, trivial⟩
theorem Facts.Pt (h : _root_.Facts) : Pt.Facts :=
  ⟨h.2.2.2.1, h.2.2.2.2.1, trivial⟩
section
section
open QM Real
noncomputable def al (x:Space) := ang 0.010 2.183 ‖x-zz 0.104‖
noncomputable def be (x:Space) := ang 0.067 3.612 ‖x-zz (-5.768)‖
@[fun_prop] lemma alt : Tempered al := by unfold al ang; /-> ⊢ Tempered fun x => π / 2 * min 1 (max 0 ((‖x - zz 0.104‖ - 10e-3) / 2.183)) -/ fun_prop
@[fun_prop] lemma bet : Tempered be := by unfold be ang; /-> ⊢ Tempered fun x => π / 2 * min 1 (max 0 ((‖x - zz (-5.768)‖ - 67e-3) / 3.612)) -/ fun_prop
noncomputable def ch : Fin 3→Space→ℝ := ![fun x=>cos (al x),fun x=>sin (al x)*cos (be x),fun x=>sin (al x)*sin (be x)]
@[fun_prop] lemma cht (a) : Tempered (ch a) := by fin_cases a <;> simp [ch] <;> fun_prop
lemma ch1 (x) : ∑a,ch a x^2=1 := by simp [ch,Fin.sum_univ_three,mul_pow,cos_sq']; /-> ⊢ 1 - sin (al x) ^ 2 + sin (al x) ^ 2 * (1 - sin (be x) ^ 2) + sin (al x) ^ 2 * sin (be x) ^ 2 = 1 -/ ring
noncomputable def cZ : Fin 3→ℝ := ![5,9,17]
noncomputable def cX : Fin 3→Space := ![zz 0.104,zz (-5.768),zz 3.023]
noncomputable def cM : Fin 3→ℝ := ![-289/18-5.028+16.933,-289/18-5.028+4.751,-289/18]
def cN : Fin 3→ℕ := ![1,1,2]
noncomputable def mu : ℝ := -289/18-5.028-0.355
lemma cZp (a) : 0<cZ a := by fin_cases a <;> simp [cZ]
lemma tri (x:Space) (a b:ℝ) : a-b≤‖x-zz a‖+‖x-zz b‖ := by
  have h (a:ℝ) : |x 2-a|≤‖x-zz a‖ := PiLp.norm_apply_le (x-zz a) 2
  linarith [(abs_le.1 (h a)).1,(abs_le.1 (h b)).2]
lemma ptw (h:Pt.Facts) : ∀ᵐx, mu+∑a,gradSq (ch a) x/2+∑a,(-cZ a/‖x-cX a‖-cM a)*ch a x^2≤vv x := by
  filter_upwards [alt.ae_differentiableAt,bet.ae_differentiableAt] with x ha hb
  --> x : Space;  ha : DifferentiableAt ℝ al x;  hb : DifferentiableAt ℝ be x
  have g : ∑a,gradSq (ch a) x/2=(gradSq al x+sin (al x)^2*gradSq be x)/2 := by
    simp [ch,Fin.sum_univ_three,gradSq,pd_mul ha.sin hb.cos,pd_mul ha.sin hb.sin,pd_comp (hasDerivAt_sin _) ha,pd_comp (hasDerivAt_sin _) hb,pd_comp (hasDerivAt_cos _) ha,pd_comp (hasDerivAt_cos _) hb]
    ring_nf; simp only [cos_sq']; ring
  have g1 : gradSq al x≤_ := angg 0.010 2.183 (by norm_num) _ x
  --> g1 : gradSq al x ≤ (1.571 / 2.183) ^ 2
  have g2 : gradSq be x≤_ := angg 0.067 3.612 (by norm_num) _ x
  --> g2 : gradSq be x ≤ (1.571 / 3.612) ^ 2
  have g3 := mul_le_of_le_one_left (show 0≤gradSq be x by unfold gradSq; positivity) (sin_sq_le_one (al x))
  --> g3 : sin (al x) ^ 2 * gradSq be x ≤ gradSq be x
  suffices mu+0.355+∑a,(-cZ a/‖x-cX a‖-cM a)*ch a x^2≤vv x by norm_num at g1 g2; /-> this : mu + 0.355 + ∑ a, (-cZ a / ‖x - cX a‖ - cM a) * ch a x ^ 2 ≤ vv x;  g1 : gradSq al x ≤ 2468041 / 4765489;  g2 : gradSq be x ≤ 2468041 / 13046544 -/ linarith
  have t1 := tri x 0.104 (-5.768)
  --> t1 : 0.104 - -5.768 ≤ ‖x - zz 0.104‖ + ‖x - zz (-5.768)‖
  have t2 := tri x 3.023 (-5.768)
  --> t2 : 3.023 - -5.768 ≤ ‖x - zz 3.023‖ + ‖x - zz (-5.768)‖
  have t3 := tri x 3.023 0.104
  --> t3 : 3.023 - 0.104 ≤ ‖x - zz 3.023‖ + ‖x - zz 0.104‖
  rcases le_total ‖x-zz 0.104‖ (0.010+2.183) with r|r
  --> r : ‖x - zz 0.104‖ ≤ 10e-3 + 2.183
  · have e : be x=π/2 := ang1 (by norm_num) (by linarith)
    have := ballb (s:=‖x-zz (-5.768)‖) (u:=‖x-zz 3.023‖) (fun i hi=>h.1 i (by simpa using hi)) (by norm_num) r (by linarith) (by linarith)
    --> this : (1 - sin (ang 10e-3 2.183 ‖x - zz 0.104‖) ^ 2) * (17 / ‖x - zz 3.023‖ - 16.933) + sin (ang 10e-3 2.183 ‖x - zz 0.104‖) ^ 2 * (5 / ‖x - zz 0.104‖ - 5.028) + 9 / ‖x - zz (-5.768)‖ ≤ 0
    simp [Fin.sum_univ_three,ch,cZ,cX,cM,mu,vve,e,cos_sq',al]
    --> ⊢ -289 / 18 - 5.028 + ((-5 / ‖x - zz 0.104‖ - (-289 / 18 - 5.028 + 16.933)) * (1 - sin (ang 10e-3 2.183 ‖x - zz 0.104‖) ^ 2) + (-17 / ‖x - zz 3.023‖ - -289 / 18) * sin (ang 10e-3 2.183 ‖x - zz 0.104‖) ^ 2) + 9 / ‖x - zz (-5.768)‖ + 5 / ‖x - zz 0.104‖ ≤ -(17 / ‖x - zz 3.023‖)
    linear_combination this
  --> r : 10e-3 + 2.183 ≤ ‖x - zz 0.104‖
  have e : al x=π/2 := ang1 (by norm_num) r
  rcases le_total ‖x-zz (-5.768)‖ (0.067+3.612) with s|s
  --> s : ‖x - zz (-5.768)‖ ≤ 67e-3 + 3.612
  · have := ballb (s:=‖x-zz 0.104‖) (u:=‖x-zz 3.023‖) (fun i hi=>h.2.1 i (by simpa using hi)) (by norm_num) s (by linarith) (by linarith)
    --> this : (1 - sin (ang 67e-3 3.612 ‖x - zz (-5.768)‖) ^ 2) * (17 / ‖x - zz 3.023‖ - 4.751) + sin (ang 67e-3 3.612 ‖x - zz (-5.768)‖) ^ 2 * (9 / ‖x - zz (-5.768)‖ - 5.028) + 5 / ‖x - zz 0.104‖ ≤ 0
    simp [Fin.sum_univ_three,ch,cZ,cX,cM,mu,vve,e,cos_sq',be]
    --> ⊢ -289 / 18 - 5.028 + ((-9 / ‖x - zz (-5.768)‖ - (-289 / 18 - 5.028 + 4.751)) * (1 - sin (ang 67e-3 3.612 ‖x - zz (-5.768)‖) ^ 2) + (-17 / ‖x - zz 3.023‖ - -289 / 18) * sin (ang 67e-3 3.612 ‖x - zz (-5.768)‖) ^ 2) + 9 / ‖x - zz (-5.768)‖ + 5 / ‖x - zz 0.104‖ ≤ -(17 / ‖x - zz 3.023‖)
    linear_combination this
  --> s : 67e-3 + 3.612 ≤ ‖x - zz (-5.768)‖
  have f : be x=π/2 := ang1 (by norm_num) s
  have : 5/‖x-zz 0.104‖+9/‖x-zz (-5.768)‖≤5/(0.010+2.183)+9/(0.067+3.612) := by gcongr
  simp [Fin.sum_univ_three,ch,cZ,cX,cM,mu,vve,e,f]
  --> ⊢ -17 / ‖x - zz 3.023‖ - 5.028 + 9 / ‖x - zz (-5.768)‖ + 5 / ‖x - zz 0.104‖ ≤ -(17 / ‖x - zz 3.023‖)
  linear_combination this
noncomputable def TT := Finset.univ.sigma fun a=>hydrogenShells (cN a)
noncomputable def ww (q:Σ _:Fin 3,ℕ×ℤ×ℕ) := cM q.1-bohrLevel (cZ q.1) (q.2.2.2+q.2.1)
noncomputable def orb (q:Σ _:Fin 3,ℕ×ℤ×ℕ) (x:Space) := ch q.1 x*hydrogenState (cZ q.1) q.2 (x-cX q.1)
lemma oneb (h:Pt.Facts) (u:Space→ℝ) (hu:Test u) : mu*∫x,u x^2≤form₁ vv u u+∑q∈TT,ww q*(∫x,orb q x*u x)^2 := by
  have ut := hu.trial
  --> ut : Trial u
  have t (a) : Trial fun x=>ch a x*u x := by fun_prop
  have A := Finset.sum_le_sum (s:=.univ) fun a _=>hyd (m:=cM a) (n:=cN a) (cZp a) (cX a) (by fin_cases a <;> norm_num [cM,cN,cZ,bohrLevel]) (t a)
  --> A : ∑ i, cM i * ∫ (x : Space), (ch i x * u x) ^ 2 ≤ ∑ i, ((form₁ (fun x => -cZ i / ‖x - cX i‖) (fun x => ch i x * u x) fun x => ch i x * u x) + ∑ q ∈ hydrogenShells (cN i), (cM i - bohrLevel (cZ i) (q.2.2 + q.1)) * (∫ (x : Space), hydrogenState (cZ i) q (x - cX i) * (ch i x * u x)) ^ 2)
  have B : ∫x,(mu*u x^2+∑a,((∑k,pd (QM.unit k) (fun x=>ch a x*u x) x*pd (QM.unit k) (fun x=>ch a x*u x) x/2+ -cZ a/‖x-cX a‖*((ch a x*u x)*(ch a x*u x)))-cM a*(ch a x*u x)^2))≤form₁ vv u u := by
    apply integral_mono_ae (by fun_prop) (by fun_prop)
    --> ⊢ (fun x => …) ≤ᵐ[volume] fun x => ∑ k, pd (unit k) u x * pd (unit k) u x / 2 + vv x * (u x * u x)
    filter_upwards [ptw h,ut.ae_differentiableAt,ae_all_iff.2 fun a=>(cht a).ae_differentiableAt] with x p d e
    --> x : Space;  p : mu + ∑ a, gradSq (ch a) x / 2 + ∑ a, (-cZ a / ‖x - cX a‖ - cM a) * ch a x ^ 2 ≤ vv x
    --> d : DifferentiableAt ℝ u x;  e : ∀ (i : Fin 3), DifferentiableAt ℝ (ch i) x
    --> ⊢ mu * u x ^ 2 + ∑ a, (∑ k, pd (unit k) (fun x => ch a x * u x) x * pd (unit k) (fun x => ch a x * u x) x / 2 + -cZ a / ‖x - cX a‖ * (ch a x * u x * (ch a x * u x)) - cM a * (ch a x * u x) ^ 2) ≤ ∑ k, pd (unit k) u x * pd (unit k) u x / 2 + vv x * (u x * u x)
    have I := fun k=>ims .univ (fun a _=>e a) ch1 d (QM.unit k)
    --> I : ∀ (k : Fin 3), ∑ a, pd (unit k) (fun y => ch a y * u y) x ^ 2 = pd (unit k) u x ^ 2 + (∑ a, pd (unit k) (ch a) x ^ 2) * u x ^ 2
    simp only [gradSq,Fin.sum_univ_three] at p I ⊢
    --> p : mu + ((pd (unit 0) (ch 0) x ^ 2 + pd (unit 1) (ch 0) x ^ 2 + pd (unit 2) (ch 0) x ^ 2) / 2 + (pd (unit 0) (ch 1) x ^ 2 + pd (unit 1) (ch 1) x ^ 2 + pd (unit 2) (ch 1) x ^ 2) / 2 + (pd (unit 0) (ch 2) x ^ 2 + pd (unit 1) (ch 2) x ^ 2 + pd (unit 2) (ch 2) x ^ 2) / 2) + ((-cZ 0 / ‖x - cX 0‖ - cM 0) * ch 0 x ^ 2 + (-cZ 1 / ‖x - cX 1‖ - cM 1) * ch 1 x ^ 2 + (-cZ 2 / ‖x - cX 2‖ - cM 2) * ch 2 x ^ 2) ≤ vv x
    --> I : ∀ (k : Fin 3), pd (unit k) (fun y => ch 0 y * u y) x ^ 2 + pd (unit k) (fun y => ch 1 y * u y) x ^ 2 + pd (unit k) (fun y => ch 2 y * u y) x ^ 2 = pd (unit k) u x ^ 2 + (pd (unit k) (ch 0) x ^ 2 + pd (unit k) (ch 1) x ^ 2 + pd (unit k) (ch 2) x ^ 2) * u x ^ 2
    --> ⊢ (long)
    linear_combination mul_le_mul_of_nonneg_right p (sq_nonneg (u x))+(I 0+I 1+I 2)/2
  rw [integral_add (by fun_prop) (by fun_prop),integral_finsetSum _ (by intros; fun_prop)] at B
  --> B : (∫ (a : Space), mu * u a ^ 2) + ∑ i, ∫ (a : Space), ∑ k, pd (unit k) (fun x => ch i x * u x) a * pd (unit k) (fun x => ch i x * u x) a / 2 + -cZ i / ‖a - cX i‖ * (ch i a * u a * (ch i a * u a)) - cM i * (ch i a * u a) ^ 2 ≤ form₁ vv u u
  simp (disch:=fun_prop) only [integral_sub,integral_const_mul] at B
  --> B : (mu * ∫ (a : Space), u a ^ 2) + ∑ x, ((∫ (a : Space), ∑ k, pd (unit k) (fun x_1 => ch x x_1 * u x_1) a * pd (unit k) (fun x_1 => ch x x_1 * u x_1) a / 2 + -cZ x / ‖a - cX x‖ * (ch x a * u a * (ch x a * u a))) - cM x * ∫ (a : Space), (ch x a * u a) ^ 2) ≤ form₁ vv u u
  have e (q x) : orb q x*u x=hydrogenState (cZ q.1) q.2 (x-cX q.1)*(ch q.1 x*u x) := by unfold orb; /-> ⊢ ch q.fst x * … * u x = hydrogenState (cZ q.fst) q.snd (x - cX q.fst) * (ch q.fst x * u x) -/ ring
  simp only [TT,Finset.sum_sigma,e,ww,form₁,Fin.sum_univ_three] at A B ⊢
  linarith
lemma sh1 : hydrogenShells 1={(0,0,0)} := by decide
lemma sh2 : hydrogenShells 2={(0,0,0),(0,0,1),(1,-1,0),(1,0,0),(1,1,0)} := by decide
lemma many (h:Pt.Facts) (ψ) (s:(molecule 30 15 nuclei).IsState ψ) : nuclearRepulsion nuclei-1125.636≤(molecule 30 15 nuclei).energy ψ-mean (pairSum fun r=>1/r) ψ := by
  have t : Test ψ := ⟨s.1,s.2.1⟩
  have w : ∀q∈TT,0≤ww q := by
    rintro ⟨a,q⟩ k
    --> a : Fin 3;  q : ℕ × ℤ × ℕ;  k : ⟨a, q⟩ ∈ TT  ⊢ 0 ≤ ww ⟨a, q⟩
    have j : q∈hydrogenShells (cN a) := (Finset.mem_sigma.1 k).2
    clear k; revert q
    --> ⊢ ∀ q ∈ hydrogenShells (cN a), 0 ≤ ww ⟨a, q⟩
    fin_cases a <;> norm_num [-Prod.forall,cN,sh1,sh2,ww,cM,cZ,bohrLevel]
  have T (q) (k:q∈TT) := hst (cZp q.1) (cX q.1) (Finset.mem_sigma.1 k).2
  --> T : ∀ q ∈ TT, Trial fun x => hydrogenState (cZ q.fst) q.snd (x - cX q.fst)
  have F := fun k=>filling_squares (up:=15) (f:=orb) k (by norm_num) s.2.2.1 t vvw (fun q k=>((T q k).tempered_mul (cht q.1)).rapid) w (oneb h)
  --> F : ∀ (k : ℕ), (↑(spinCount 30 15 k) * mu - ∑ a ∈ TT, ww a * ∫ (y : Space), orb a y ^ 2) * ∫ (x : Config 30), ψ x ^ 2 ≤ ∑ i with spin 15 i = k, ((∫ (x : Config 30), gradSqOf i ψ x) / 2 + ∫ (x : Config 30), vv (x i) * ψ x ^ 2)
  have A := add_spins (F 0) (F 1)
  --> A : ((↑(spinCount 30 15 0) * mu - ∑ a ∈ TT, ww a * ∫ (y : Space), orb a y ^ 2) * ∫ (x : Config 30), ψ x ^ 2) + (↑(spinCount 30 15 1) * mu - ∑ a ∈ TT, ww a * ∫ (y : Space), orb a y ^ 2) * ∫ (x : Config 30), ψ x ^ 2 ≤ ∑ i, ((∫ (x : Config 30), gradSqOf i ψ x) / 2 + ∫ (x : Config 30), vv (x i) * ψ x ^ 2)
  have B : ∑q∈TT,ww q*∫x,orb q x^2≤∑q∈TT,ww q := Finset.sum_le_sum fun q k=>mul_le_of_le_one_right (w q k) (by
    --> q : (_ : Fin 3) × ℕ × ℤ × ℕ;  k : q ∈ TT  ⊢ ∫ (x : Space), orb q x ^ 2 ≤ 1
    have j := (Finset.mem_sigma.1 k).2
    --> j : q.snd ∈ hydrogenShells (cN q.fst)
    have o := hso (cZp q.1) (cX q.1) j j
    --> o : ∫ (x : Space), hydrogenState (cZ q.fst) q.snd (x - cX q.fst) * hydrogenState (cZ q.fst) q.snd (x - cX q.fst) = if q.snd = q.snd then 1 else 0
    simp only [if_true,← sq] at o
    --> o : ∫ (x : Space), hydrogenState (cZ q.fst) q.snd (x - cX q.fst) ^ 2 = 1
    rw [← o]
    --> ⊢ ∫ (x : Space), orb q x ^ 2 ≤ ∫ (x : Space), hydrogenState (cZ q.fst) q.snd (x - cX q.fst) ^ 2
    refine integral_mono_of_nonneg (.of_forall fun x=>sq_nonneg _) (T q k).memLp.integrable_sq (.of_forall fun x=>?_)
    --> x : Space
    --> ⊢ (fun x => orb q x ^ 2) x ≤ (fun x => hydrogenState (cZ q.fst) q.snd (x - cX q.fst) ^ 2) x
    simp only [orb,mul_pow]
    --> ⊢ ch q.fst x ^ 2 * … ≤ hydrogenState (cZ q.fst) q.snd (x - cX q.fst) ^ 2
    exact mul_le_of_le_one_left (sq_nonneg _) ((Finset.single_le_sum (fun a _=>sq_nonneg (ch a x)) (Finset.mem_univ q.1)).trans (ch1 x).le))
  have C : ∑q∈TT,ww q≤15*mu+1125.636/2 := by
    rw [TT,Finset.sum_sigma,Fin.sum_univ_three]
    --> ⊢ ∑ s ∈ hydrogenShells (cN 0), ww ⟨0, s⟩ + ∑ s ∈ hydrogenShells (cN 1), ww ⟨1, s⟩ + ∑ s ∈ hydrogenShells (cN 2), ww ⟨2, s⟩ ≤ 15 * mu + 1125.636 / 2
    simp [cN,sh1,sh2,ww,cM,cZ,bohrLevel,mu]; /-> ⊢ -289 / 18 - 5.028 + 16.933 - -5 ^ 2 / 2 + (-289 / 18 - 5.028 + 4.751 - -9 ^ 2 / 2) + (5 * (-289 / 18) - (-17 ^ 2 / 2 + (-(17 / (1 + 1)) ^ 2 / 2 + (-(17 / (1 + 1)) ^ 2 / 2 + -(17 / (1 + 1)) ^ 2)))) ≤ 15 * (-289 / 18 - 5.028 - 0.355) + 1125.636 / 2 -/ norm_num
  have e (x) : (molecule 30 15 nuclei).potential x*ψ x^2=pairSum (fun r=>1/r) x*ψ x^2+∑i,vv (x i)*ψ x^2+nuclearRepulsion nuclei*ψ x^2 := by
    simp only [molecule,coulomb,pairSum,vv,← Finset.sum_mul,Finset.sum_sub_distrib,Finset.sum_neg_distrib]; /-> ⊢ (∑ x_1, ∑ j < x_1, 1 / ‖x x_1 - x j‖ - ∑ x_1, (List.map (fun n => n.1 / ‖x x_1 - n.2‖) nuclei).sum + nuclearRepulsion nuclei) * ψ x ^ 2 = (∑ x_1, ∑ j < x_1, 1 / ‖x x_1 - x j‖) * ψ x ^ 2 + (-∑ x_1, (List.map (fun n => n.1 / ‖x x_1 - n.2‖) nuclei).sum) * ψ x ^ 2 + nuclearRepulsion nuclei * ψ x ^ 2 -/ ring
  have W : Weight (pairSum (N:=30) fun r=>1/r) := by unfold pairSum; /-> ⊢ Weight fun x => ∑ i, ∑ j < i, (fun r => 1 / r) ‖x i - x j‖ -/ fun_prop
  have V (i:Fin 30) : Integrable fun x:Config 30=>vv (x i)*ψ x^2 := by simp only [vve]; /-> ⊢ Integrable (fun x => -(9 / ‖x i - zz (-5.768)‖ + (5 / ‖x i - zz 0.104‖ + 17 / ‖x i - zz 3.023‖)) * ψ x ^ 2) volume -/ fun_prop
  have V2 := integrable_finsetSum Finset.univ fun i _=>V i
  --> V2 : Integrable (fun a => ∑ i, vv (a i) * ψ a ^ 2) volume
  have V3 : Integrable fun x=>pairSum (fun r=>1/r) x*ψ x^2 := by fun_prop
  rw [QM.energy_eq (regular_molecule _ _ _).weight t.trial]
  --> ⊢ nuclearRepulsion nuclei - 1125.636 ≤ (∑ i, (∫ (x : Config 30), gradSqOf i ψ x) / (2 * (molecule 30 15 nuclei).mass i) + ∫ (x : Fin 30 → Space), (molecule 30 15 nuclei).potential x * ψ x ^ 2) - mean (pairSum fun r => 1 / r) ψ
  simp only [e]
  --> ⊢ nuclearRepulsion nuclei - 1125.636 ≤ (… + ∫ (x : Fin 30 → Space), pairSum (fun r => 1 / r) x * ψ x ^ 2 + ∑ i, vv (x i) * ψ x ^ 2 + nuclearRepulsion nuclei * ψ x ^ 2) - mean (pairSum fun r => 1 / r) ψ
  rw [integral_add (V3.fun_add V2) (by fun_prop),integral_add V3 V2,integral_finsetSum _ fun i _=>V i,integral_const_mul]
  --> ⊢ nuclearRepulsion nuclei - 1125.636 ≤ … + (((∫ (a : Fin 30 → Space), pairSum (fun r => 1 / r) a * ψ a ^ 2) + ∑ i, ∫ (a : Config 30), vv (a i) * ψ a ^ 2) + nuclearRepulsion nuclei * ∫ (a : Fin 30 → Space), ψ a ^ 2) - mean (pairSum fun r => 1 / r) ψ
  simp [s.2.2.2,spinCount,Finset.sum_add_distrib] at A
  --> A : (15 * mu - …) + (15 * mu - …) ≤ ∑ x, (∫ (x_1 : Config 30), gradSqOf x ψ x_1) / 2 + ∑ x, ∫ (x_1 : Config 30), vv (x_1 x) * ψ x_1 ^ 2
  simp only [molecule,mean,s.2.2.2,mul_one]
  --> ⊢ nuclearRepulsion nuclei - 1125.636 ≤ ∑ x, (∫ (x_1 : Config 30), gradSqOf x ψ x_1) / 2 + (… + nuclearRepulsion nuclei) - ∫ (a : Fin 30 → Space), pairSum (fun r => 1 / r) a * ψ a ^ 2
  linarith
lemma fin (a:Up.Facts) (b:Pt.Facts) : quantity∈Set.Icc 0 (1125.636+(-634.757)) := by
  apply (regular_molecule _ _ _).groundValue_mem
  --> ⊢ ∀ᶠ (ψ : Config 30 → ℝ) in nearGround (molecule 30 15 nuclei), mean (pairSum fun r => 1 / r) ψ ∈ Set.Icc 0 (1125.636 + -634.757)
  filter_upwards [nearGround_state (upp a)] with ψ h
  --> ψ : Config 30 → ℝ
  --> h : (molecule 30 15 nuclei).IsState ψ ∧ (molecule 30 15 nuclei).energy ψ < nuclearRepulsion nuclei + -634.757
  exact ⟨by unfold mean pairSum; positivity,by linarith [many b ψ h.1,h.2]⟩
end
theorem main : Facts → Claim (0) ∧ ¬Claim (490.880) :=
  fun h=>⟨(fin h.Up h.Pt).1,by unfold Claim; /-> ⊢ ¬490.880 ≤ quantity -/ linarith [(fin h.Up h.Pt).2]⟩
end
```
